# Two isomers of BeLiNH: bounds proved in Lean

## Problem

I want rigorous lower and upper bounds on the ground-state energy of BeLiNH at a geometry A minus that at a geometry B, in hartree. A is the radical BeLiNH (SMILES [Li][N][BeH]). B is the cluster BeLiNH. The Hamiltonian is the nonrelativistic Coulomb one, with fixed point nuclei, and each energy includes their repulsion. The Lean file below gives their positions in bohr. Each energy is the infimum over states of every spin.

## Result

The exact value is between -36.209 and 37.871.

## The claim in Lean 4

```lean
import Mathlib

open MeasureTheory

abbrev Space := EuclideanSpace ℝ (Fin 3)

/-- `N` quantum particles: their masses, their potential energy, and a condition on their wave function. -/
structure Particles (N : ℕ) where
  mass : Fin N → ℝ
  potential : (Fin N → Space) → ℝ
  Allowed : ((Fin N → Space) → ℝ) → Prop

def Particles.IsState {N : ℕ} (S : Particles N) (ψ : (Fin N → Space) → ℝ) : Prop :=
  ContDiff ℝ (⊤ : ℕ∞) ψ ∧ HasCompactSupport ψ ∧ S.Allowed ψ ∧ ∫ x, ψ x ^ 2 = 1

noncomputable def kinetic {N : ℕ} (mass : Fin N → ℝ) (ψ : (Fin N → Space) → ℝ)
    (x : Fin N → Space) : ℝ :=
  ∑ i, ∑ k, fderiv ℝ ψ x (Pi.single i (EuclideanSpace.single k 1)) ^ 2 / (2 * mass i)

noncomputable def Particles.energy {N : ℕ} (S : Particles N) (ψ : (Fin N → Space) → ℝ) : ℝ :=
  ∫ x, (kinetic S.mass ψ x + S.potential x * ψ x ^ 2)

noncomputable def Particles.groundEnergy {N : ℕ} (S : Particles N) : ℝ :=
  sInf (S.energy '' {ψ | S.IsState ψ})

/-- The Pauli principle for electrons, of which the first `up` have spin up and the rest spin down. -/
def Pauli {N : ℕ} (up : ℕ) (ψ : (Fin N → Space) → ℝ) : Prop :=
  ∀ i j : Fin N, i ≠ j → (i.val < up ↔ j.val < up) → ∀ x, ψ (x ∘ Equiv.swap i j) = -ψ x

/-- The Coulomb energy of electrons at `x`, among nuclei given as (charge, position). -/
noncomputable def coulomb {N : ℕ} (nuclei : List (ℝ × Space)) (x : Fin N → Space) : ℝ :=
  ∑ i, ((∑ j ∈ Finset.Iio i, 1 / ‖x i - x j‖) - (nuclei.map fun n => n.1 / ‖x i - n.2‖).sum)

/-- The Coulomb repulsion of the nuclei, with each pair counted once. -/
noncomputable def nuclearRepulsion : List (ℝ × Space) → ℝ
  | [] => 0
  | n :: rest => (rest.map fun m => n.1 * m.1 / ‖n.2 - m.2‖).sum + nuclearRepulsion rest

/-- `N` electrons, `up` of them with spin up, among fixed nuclei. -/
noncomputable def molecule (N up : ℕ) (nuclei : List (ℝ × Space)) : Particles N where
  mass _ := 1
  potential x := coulomb nuclei x + nuclearRepulsion nuclei
  Allowed := Pauli up

/-- The same particles, with a further condition on their wave function. -/
def Particles.restrict {N : ℕ} (S : Particles N) (P : ((Fin N → Space) → ℝ) → Prop) : Particles N :=
  { S with Allowed := fun ψ => S.Allowed ψ ∧ P ψ }

/-- The same particles, with `V` added to their potential energy. -/
def Particles.perturb {N : ℕ} (S : Particles N) (V : (Fin N → Space) → ℝ) : Particles N :=
  { S with potential := fun x => S.potential x + V x }

/-- The energy levels, by the min-max principle. They are counted from 0, with multiplicity. -/
noncomputable def Particles.level {N : ℕ} (S : Particles N) (k : ℕ) : ℝ :=
  sInf {E | ∃ ψ : Fin (k + 1) → (Fin N → Space) → ℝ, ∀ c : Fin (k + 1) → ℝ, ∑ a, c a ^ 2 = 1 →
    S.IsState (∑ a, c a • ψ a) ∧ S.energy (∑ a, c a • ψ a) ≤ E}

noncomputable def mean {N : ℕ} (f ψ : (Fin N → Space) → ℝ) : ℝ :=
  ∫ x, f x * ψ x ^ 2

/-- The value of `A` in the ground state, or its least value if there are several: the lower limit of
`A ψ` as the energy of `ψ` tends to the lowest. -/
noncomputable def Particles.groundValue {N : ℕ} (S : Particles N) (A : ((Fin N → Space) → ℝ) → ℝ) : ℝ :=
  sSup {a | ∃ ε > 0, ∀ ψ, S.IsState ψ → S.energy ψ ≤ S.groundEnergy + ε → a ≤ A ψ}

noncomputable def geometryA : List (ℝ × Space) :=
  [(3, !₂[0, 0, 3.789]), (7, !₂[0, 0, 0.453]), (4, !₂[0, 0, -2.402]),
   (1, !₂[0, 0, -4.929])]

noncomputable def geometryB : List (ℝ × Space) :=
  [(3, !₂[-2.988, -0.993, 0]), (7, !₂[-0.025, 0.618, 0]), (4, !₂[2.278, -0.973, 0]),
   (1, !₂[0.03, 2.548, 0])]

noncomputable def quantity : ℝ :=
  (molecule 15 8 geometryA).groundEnergy
    - (molecule 15 8 geometryB).groundEnergy

def Claim (bound : ℝ) : Prop :=
  bound ≤ quantity
```

## Numerical facts

These assertions were checked in ball arithmetic. The proof assumes them, as the proposition `Facts` about exact real numbers, with their definitions in the namespace `Numerics`. A body of `...` stands for an array in the certificate.

```python
# Left out here: 63 repetitive lines, which define qm_gauss_derivative, qm_gauss_coefficient, qm_boys_down, qm_hermite_coulomb, qm_expansion, qm_product, qm_overlap, qm_slopes, qm_triple.

def aa(g: Nat, i: Nat) -> Real: ...
def tt(g: Nat, i: Nat) -> Real: ...
def qq(g: Nat, i: Nat) -> Real: ...
def vv(g: Nat, i: Nat) -> Real: ...
def ww(g: Nat) -> Real: ...
def ee(g: Nat) -> Real: ...
def PP(g: Nat, i: Nat, j: Nat) -> Real: ...
def nn(g: Nat, i: Nat) -> Nat: ...
def al(g: Nat, i: Nat) -> Real: ...
def BB(g: Nat, i: Nat, j: Nat) -> Real: ...
def CC(g: Nat, i: Nat, j: Nat, k: Nat) -> Real: ...
def ZZ(i: Nat) -> Real:
    return (real(3) if i == 0 else real(7) if i == 1 else real(4) if i == 2 else real(1))
@table(2,4,3)
def XX(g: Nat, i: Nat, k: Nat) -> Real:
    return (((real(0) if k == 0 else real(0) if k == 1 else real(3.789)) if i == 0 else (real(0) if k == 0 else real(0) if k == 1 else real(0.453)) if i == 1 else (real(0) if k == 0 else real(0) if k == 1 else real(-2.402)) if i == 2 else (real(0) if k == 0 else real(0) if k == 1 else real(-4.929))) if g == 0 else ((real(-2.988) if k == 0 else real(-0.993) if k == 1 else real(0)) if i == 0 else (real(-0.025) if k == 0 else real(0.618) if k == 1 else real(0)) if i == 1 else (real(2.278) if k == 0 else real(-0.973) if k == 1 else real(0)) if i == 2 else (real(0.03) if k == 0 else real(2.548) if k == 1 else real(0))))
def nr(g: Nat) -> Real:
    return sum(sum(ZZ(a)*ZZ(b)/sqrt(sum((XX(g,a,k)-XX(g,b,k))**2 for k in range(3))) for b in range(a)) for a in range(4))
def bl(n: Nat, z: Real) -> Real:
    return -(z/(real(n)+1))**2/2
@table(2,4)
def KK(g: Nat, i: Nat) -> Real:
    return tt(g,i)*(3*aa(g,i)-bl(nn(g,i),ZZ(i)/tt(g,i)))
def cw(a: Real, r: Real) -> Real:
    return exp(-a*r**2)**2
def sc(m: Real, r: Real) -> Real:
    return 2*m/sqrt(pi)*boys(0,m**2*r**2)
def se(m: Real, r: Real) -> Real:
    return erf(m*r)/r
def dX(g: Nat, i: Nat, x: Real, y: Real, z: Real) -> Real:
    return sqrt((x-XX(g,i,0))**2+(y-XX(g,i,1))**2+(z-XX(g,i,2))**2)
def dP(g: Nat, i: Nat, x: Real, y: Real, z: Real) -> Real:
    return sqrt((x-PP(g,i,0))**2+(y-PP(g,i,1))**2+(z-PP(g,i,2))**2)
def ub(g: Nat, i: Nat, l: Real, h: Real) -> Real:
    c=cw(aa(g,i),h)
    return ZZ(i)*(2*aa(g,i)*h if l<0.05 else (1-c)/l)+KK(g,i)*cw(aa(g,i),l)-2*tt(g,i)*aa(g,i)**2*l**2*c
def m0(g: Nat, x: Real, y: Real, z: Real, h: Real) -> Real:
    return 1-sum(tt(g,i)*cw(aa(g,i),max(0,dX(g,i,x,y,z)-1.733*h)) for i in range(4))
@table(65536)
def rk(k: Nat) -> Real:
    return (real(k)+1)/1024
@table(2,8,32768)
def st(g: Nat, i: Nat, k: Nat) -> Real:
    return se(1/sqrt(ww(g)+vv(g,i)),rk(k))
def ix(n: Nat, k: Nat, d: Nat, r: Real) -> Nat:
    return k if n==0 else ix(n-1,k+d if rk(k+d)<r else k,d//2,r)
def sf(g: Nat, i: Nat, r: Real) -> Real:
    k=ix(14,0,8192,r)+1
    return st(g,i,k) if r<rk(k) else se(1/sqrt(ww(g)+vv(g,i)),r)
def m1(g: Nat, x: Real, y: Real, z: Real, h: Real) -> Real:
    return sum(qq(g,i)*sf(g,i,dP(g,i,x,y,z)+1.733*h) for i in range(8))-sum(ub(g,i,max(0,dX(g,i,x,y,z)-1.733*h),dX(g,i,x,y,z)+1.733*h) for i in range(4))-ee(g)
def tree(g: Nat, s: Nat, n: Nat, x: Real, y: Real, z: Real, h: Real) -> Real:
    return 1 if 0<(m0(g,x,y,z,h) if s==0 else m1(g,x,y,z,h)) else 0 if n==0 else prod(tree(g,s,n-1,x+(real(i%2)-0.5)*h,y+(real(i//2%2)-0.5)*h,z+(real(i//4)-0.5)*h,h/2) for i in range(8))
def cost(g: Nat) -> Real:
    return sum(real(nn(g,i))*tt(g,i)*3/8*(ZZ(i)/tt(g,i))**2 for i in range(4))
def JJ(g: Nat) -> Real:
    return sum(qq(g,i)*(2*(1/sqrt(vv(g,i)+vv(g,j)))/sqrt(pi)*boys(0,(1/sqrt(vv(g,i)+vv(g,j)))**2*sum((PP(g,i,k)-PP(g,j,k))**2 for k in range(3))))*qq(g,j) for i in range(8) for j in range(8))
def lower(g: Nat) -> Real:
    return 15*ee(g)-2*cost(g)+(nr(g)-15*(1/sqrt(2*pi*ww(g)))-JJ(g)/2)
@table(2,58,58)
def SS(g: Nat, p: Nat, q: Nat) -> Real:
    return prod(qm_overlap(al(g,p),BB(g,p,k),0,al(g,q),BB(g,q,k),0) for k in range(3))
@table(2,58,58,3)
def EE(g: Nat, p: Nat, q: Nat, k: Nat) -> Real:
    return qm_product(al(g,p),BB(g,p,k),0,al(g,q),BB(g,q,k),0,0)
@table(2,58,58,3)
def PC(g: Nat, p: Nat, q: Nat, k: Nat) -> Real:
    return (al(g,p)*BB(g,p,k)+al(g,q)*BB(g,q,k))/(al(g,p)+al(g,q))
def E3(g: Nat, p: Nat, q: Nat, x: Real) -> Real:
    return EE(g,p,q,0)*(EE(g,p,q,1)*(EE(g,p,q,2)*x))
def TT(g: Nat, p: Nat, q: Nat) -> Real:
    return sum(prod(qm_slopes(al(g,p),BB(g,p,j),0,al(g,q),BB(g,q,j),0) if j==k else qm_overlap(al(g,p),BB(g,p,j),0,al(g,q),BB(g,q,j),0) for j in range(3)) for k in range(3))
def VV(g: Nat, p: Nat, q: Nat, i: Nat) -> Real:
    a=al(g,p)+al(g,q)
    return 2*pi/a*E3(g,p,q,boys(0,a*sum((PC(g,p,q,k)-XX(g,i,k))**2 for k in range(3))))
def GG(g: Nat, p: Nat, q: Nat, r: Nat, s: Nat) -> Real:
    a=al(g,p)+al(g,q)
    b=al(g,r)+al(g,s)
    return 2*pi**2*sqrt(pi/(a+b))/(a*b)*E3(g,p,q,E3(g,r,s,boys(0,a*b/(a+b)*sum((PC(g,p,q,k)-PC(g,r,s,k))**2 for k in range(3)))))
@table(2,2,8,8)
def WW(g: Nat, s: Nat, i: Nat, j: Nat) -> Real:
    return sum(CC(g,s,j,p)*sum(SS(g,p,q)*CC(g,s,i,q) for q in range(58)) for p in range(58))-sum(WW(g,s,k,j)*WW(g,s,k,i)/WW(g,s,k,k) for k in range(i))
@table(2,2,8,58)
def UU(g: Nat, s: Nat, i: Nat, p: Nat) -> Real:
    return (CC(g,s,i,p)-sum(WW(g,s,k,i)/sqrt(WW(g,s,k,k))*UU(g,s,k,p) for k in range(i)))/sqrt(WW(g,s,i,i))
@table(2,58,58)
def D0(g: Nat, p: Nat, q: Nat) -> Real:
    return sum(UU(g,0,i,p)*UU(g,0,i,q) for i in range(8))
@table(2,58,58)
def D1(g: Nat, p: Nat, q: Nat) -> Real:
    return sum(UU(g,1,i,p)*UU(g,1,i,q) for i in range(7))
def upper(g: Nat) -> Real:
    return nr(g)+sum((D0(g,p,q)+D1(g,p,q))*(TT(g,p,q)/2-sum(ZZ(i)*VV(g,p,q,i) for i in range(4))) for p in range(58) for q in range(58))+sum(((D0(g,p,q)+D1(g,p,q))*(D0(g,r,s)+D1(g,r,s))-D0(g,p,s)*D0(g,q,r)-D1(g,p,s)*D1(g,q,r))*GG(g,p,q,r,s) for p in range(58) for q in range(58) for r in range(58) for s in range(58))/2
assert all(0<al(g,i) for g in range(2) for i in range(58))
assert all(0<WW(g,s,i,i) for g in range(2) for s in range(2) for i in range(8))
assert all(0<aa(g,i) and 0<tt(g,i) and 0<ZZ(i) and 0<KK(g,i) and nn(g,i)<2 and dX(g,i,0,0,0)<24 for g in range(2) for i in range(4))
assert all(0<qq(g,i) and 0<vv(g,i) for g in range(2) for i in range(8))
assert all(0<ww(g) and sum(tt(g,i)*cw(aa(g,i),1000) for i in range(4))<1 and sum(ZZ(i)*(1/1000)+KK(g,i)*cw(aa(g,i),1000) for i in range(4))< -ee(g) for g in range(2))
assert all(0<(tree(j%2,j//2,23,0,0,0,1024) if j<4 else 1) for j in range(4))

assert -113.245 <= lower(0)
assert upper(0) <= -77.038
assert -114.908 <= lower(1)
assert upper(1) <= -77.036
```

The certificate's arrays, by value or by size: aa: 2 × 4; tt: 2 × 4; qq: 2 × 8; vv: 2 × 8; ww = [0.31362329294230873, 0.27557634999598685]; ee = [-0.6768192450819395, -0.6597279304653554]; PP: 2 × 8 × 3; nn = [[1, 1, 1, 0], [1, 1, 1, 0]]; al: 2 × 58; BB: 2 × 58 × 3; CC: 2 × 2 × 8 × 58.

## Proof

Comments that start with `-->` or `/->` are Lean's own output: what is new in the first goal and its hypotheses before the next tactic, apart from very long entries. In them, … is a subterm that hasn't changed since that goal or hypothesis was last shown.

```lean
-- Left out here: 1281 repetitive declarations (Config, unit, unitOf, …, Facts).
section
open QM Numerics Finset
noncomputable def nuc (g : ℕ) := nucleiOf 4 ZZ (XX g)
def pt (f : ℕ → ℝ) : Space := !₂[f 0,f 1,f 2]
lemma nsq (x : Space) : ‖x‖^2=x 0^2+x 1^2+x 2^2 := by
  simp [EuclideanSpace.norm_sq_eq,Fin.sum_univ_three]
lemma nrE (g) : nuclearRepulsion (nuc g)=nr g := nuclearRepulsion_nucleiOf
end

-- Module A
section
open QM Numerics Finset
noncomputable def win (a : ℝ) (c x : Space) := Real.exp (-a*‖x-c‖^2)
lemma winT {a} (h : 0<a) (c) : Trial (win a c) := by unfold win; fun_prop (disch := positivity)
noncomputable def den (a Y : ℝ) (c : Space) (u : Space → ℝ) (x : Space) := win a c x^2*gradSq u x/2+(3*a-2*a^2*‖x-c‖^2-Y/‖x-c‖)*(win a c x*u x)^2
lemma imsG {a u} (ha : 0<a) (Y c) (hu : Test u) : form₁ (fun x => -Y/‖x-c‖) (fun x => win a c x*u x) (fun x => win a c x*u x)=∫ x, den a Y c u x := by
  have wt := winT ha c
  --> wt : Trial (win a c)
  have ut := hu.trial
  --> ut : Trial u
  have ud : Differentiable ℝ u := hu.smooth.differentiable (by simp)
  have we : win a c=gto a c 0 := by ext x; /-> x : Space  ⊢ win a c x = gto a c 0 x -/ simp [win,gto]
  have wd : Differentiable ℝ (win a c) := by rw [we]; /-> ⊢ Differentiable ℝ (gto a c 0) -/ fun_prop
  have d (k x) : pd (unit k) (win a c) x= -2*a*(x k-c k)*win a c x := by
    rw [we,pd_gto]; /-> ⊢ (fun x => ↑(0 k) * gto a c (Function.update 0 k (0 k - 1)) x - 2 * a * gto a c (Function.update 0 k (0 k + 1)) x) x = -2 * a * (x.ofLp k - c.ofLp k) * gto a c 0 x -/ fin_cases k <;> simp [gto,Fin.prod_univ_three] <;> ring
  let G := fun (k : Fin 3) (x : Space) => (x k-c k)*((win a c x*u x)*(win a c x*u x))
  have gt (k) : Trial (G k) := by dsimp only [G]; /-> ⊢ Trial fun x => (x.ofLp k - c.ofLp k) * (win a c x * u x * (win a c x * u x)) -/ fun_prop
  have z : ∫ x, (den a Y c u x-a*∑ k, pd (unit k) (G k) x)=∫ x, den a Y c u x := by
    rw [integral_sub (by unfold den; fun_prop) (by fun_prop),integral_const_mul,integral_finsetSum _ (by intros; /-> i✝ : Fin 3;  a✝ : i✝ ∈ univ  ⊢ Integrable (pd (unit i✝) (G i✝)) volume -/ fun_prop)]
    --> ⊢ (∫ (a_1 : Space), den a Y c u a_1) - a * ∑ i, ∫ (a : Space), pd (unit i) (G i) a = ∫ (x : Space), den a Y c u x
    simp [integral_pd (gt _)]
  rw [←z,form₁]
  --> ⊢ ∫ (x : Space), ∑ k, pd (unit k) (fun x => win a c x * u x) x * pd (unit k) (fun x => win a c x * u x) x / 2 + -Y / ‖x - c‖ * (win a c x * u x * (win a c x * u x)) = ∫ (x : Space), den a Y c u x - a * ∑ k, pd (unit k) (G k) x
  congr 1; ext x
  --> x : Space
  --> ⊢ ∑ k, pd (unit k) (fun x => win a c x * u x) x * pd (unit k) (fun x => win a c x * u x) x / 2 + -Y / ‖x - c‖ * (win a c x * u x * (win a c x * u x)) = den a Y c u x - a * ∑ k, pd (unit k) (G k) x
  have e (k) : pd (unit k) (fun x : Space => x k-c k) x=1 := by
    simp (disch := fun_prop) only [pd_sub,pd_const,pd_coord]; /-> ⊢ (if True then 1 else 0) - 0 = 1 -/ simp [QM.unit]
  simp (disch := fun_prop) only [G,pd_mul,d,e]
  simp only [den,gradSq,nsq,Fin.sum_univ_three,PiLp.sub_apply]; ring
lemma atomG {a Y : ℝ} {n : ℕ} (ha : 0<a) (hY : 0<Y) (hn : n<2) (c) : ∃ f : Space → ℝ, Rapid f ∧ (∫ x, f x^2)≤1 ∧ ∀ u, Test u → 0≤(∫ x, (den a Y c u x-bl n Y*(win a c x*u x)^2))+n*3/8*Y^2*(∫ x, f x*u x)^2 := by
  have m : ((0,0,0) : ℕ×ℤ×ℕ)∈hydrogenShells 1 := by simp [hydrogenShells]
  have t := trial_hydrogenState hY m
  --> t : Trial (hydrogenState Y (0, 0, 0))
  have wt := winT ha c
  --> wt : Trial (win a c)
  obtain ⟨f,hf⟩ : ∃ f : Space → ℝ, f=fun x => hydrogenState Y (0,0,0) (x-c) := ⟨_,rfl⟩
  have ft : Trial f := by simp only [hf,hydrogenState_zero hY]; /-> ⊢ Trial fun x => √(Y ^ 3 / Real.pi) * Real.exp (-Y * ‖x - c‖) -/ fun_prop (disch := positivity)
  refine ⟨fun x => f x*win a c x,by fun_prop,?_,fun u hu => ?_⟩
  --> ⊢ ∫ (x : Space), (fun x => f x * win a c x) x ^ 2 ≤ 1
  · have o : ∫ x, f x^2=1 := by
      rw [hf,integral_sub_right_eq_self (fun x => hydrogenState Y (0,0,0) x^2) c]
      --> ⊢ ∫ (x : Space), hydrogenState Y (0, 0, 0) x ^ 2 ∂volume = 1
      simpa [sq] using hydrogenState_orthonormal hY m m
    rw [←o]
    --> ⊢ ∫ (x : Space), (fun x => f x * win a c x) x ^ 2 ≤ ∫ (x : Space), f x ^ 2
    refine integral_mono (by fun_prop) (by fun_prop) fun x => ?_
    --> x : Space  ⊢ (fun x => f x * win a c x) x ^ 2 ≤ f x ^ 2
    simp only [mul_pow]
    --> ⊢ f x ^ 2 * win a c x ^ 2 ≤ f x ^ 2
    exact mul_le_of_le_one_right (sq_nonneg _) (pow_le_one₀ (Real.exp_pos _).le (Real.exp_le_one_iff.2 (by nlinarith [sq_nonneg ‖x-c‖])))
  --> u : Space → ℝ;  hu : Test u
  --> ⊢ 0 ≤ … + ↑n * 3 / 8 * Y ^ 2 * (∫ (x : Space), (fun x => f x * win a c x) x * u x) ^ 2
  have ut := hu.trial
  --> ut : Trial u
  have H := hydrogen_shells hY c n (hu.smooth_mul (g:=win a c) (contDiff_const.mul ((contDiff_id.sub contDiff_const).norm_sq ℝ)).exp)
  --> H : (bohrLevel Y n * ∫ (x : Space), (win a c x * u x) ^ 2) - ∑ q ∈ hydrogenShells n, (bohrLevel Y n - bohrLevel Y (q.2.2 + q.1)) * (∫ (x : Space), hydrogenState Y q (x - c) * (win a c x * u x)) ^ 2 ≤ form₁ (fun x => -Y / ‖x - c‖) (fun x => win a c x * u x) fun x => win a c x * u x
  rw [imsG ha Y c hu,sum_hydrogenShells] at H
  --> H : … - ∑ l ∈ range n, ∑ k ∈ range (2 * l + 1), ∑ j ∈ range (n - l), (bohrLevel Y n - bohrLevel Y ((l, ↑k - ↑l, j).2.2 + (l, ↑k - ↑l, j).1)) * (∫ (x : Space), hydrogenState Y (l, ↑k - ↑l, j) (x - c) * (win a c x * u x)) ^ 2 ≤ ∫ (x : Space), den a Y c u x
  rw [integral_sub (by unfold den; fun_prop) (by fun_prop),integral_const_mul]
  --> ⊢ 0 ≤ ((∫ (a_1 : Space), den a Y c u a_1) - bl n Y * ∫ (a_1 : Space), (win a c a_1 * u a_1) ^ 2) + …
  interval_cases n <;> simp [bohrLevel,bl,hf,mul_assoc] at H ⊢ <;> linarith
end

-- Module P
section
open QM Numerics Finset
noncomputable def ur (g i : ℕ) (r : ℝ) := ZZ i*((1-cw (aa g i) r)/r)+KK g i*cw (aa g i) r-2*tt g i*aa g i^2*r^2*cw (aa g i) r
noncomputable def scr (g : ℕ) (x : Space) := ∑ i∈range 8, qq g i*softCoulomb (1/√(ww g+vv g i)) ‖x-pt (PP g i)‖
def Good (g s : ℕ) (x : Space) : Prop := if s=0 then ∑ i∈range 4, tt g i*cw (aa g i) ‖x-pt (XX g i)‖ ≤ 1 else ee g+∑ i∈range 4, ur g i ‖x-pt (XX g i)‖ ≤ scr g x
lemma cw0 (a r) : 0≤cw a r := sq_nonneg _
lemma cwm {a l r : ℝ} (ha : 0<a) (h : 0≤l) (k : l≤r) : cw a r≤cw a l := by
  simp only [cw,neg_mul]; gcongr
lemma ubOK {g i l r h} (a : 0<aa g i) (t : 0<tt g i) (z : 0<ZZ i) (k : 0<KK g i) (l0 : 0≤l) (lr : l≤r) (rh : r≤h) : ur g i r≤ub g i l h := by
  have r0 := l0.trans lr
  --> r0 : 0 ≤ r
  have c1 := cwm a l0 lr
  --> c1 : cw (aa g i) r ≤ cw (aa g i) l
  have c2 := cwm a r0 rh
  --> c2 : cw (aa g i) h ≤ cw (aa g i) r
  have c3 := cw0 (aa g i) h
  --> c3 : 0 ≤ cw (aa g i) h
  have c4 : cw (aa g i) h≤1 := (cwm a le_rfl (r0.trans rh)).trans (by simp [cw])
  refine sub_le_sub (add_le_add (mul_le_mul_of_nonneg_left ?_ z.le) (by gcongr)) (by gcongr)
  --> ⊢ (1 - cw (aa g i) r) / r ≤ if l < 5e-2 then 2 * aa g i * h else (1 - cw (aa g i) h) / l
  split_ifs with w
  --> w : l < 5e-2  ⊢ (1 - cw (aa g i) r) / r ≤ 2 * aa g i * h
  · have h0 := r0.trans rh
    --> h0 : 0 ≤ h
    apply div_le_of_le_mul₀ r0 (by positivity)
    --> ⊢ 1 - cw (aa g i) r ≤ 2 * aa g i * h * r
    unfold cw
    --> ⊢ 1 - Real.exp (-aa g i * r ^ 2) ^ 2 ≤ 2 * aa g i * h * r
    nlinarith [Real.add_one_le_exp (-aa g i*r^2),sq_nonneg (Real.exp (-aa g i*r^2)-1),mul_le_mul_of_nonneg_left rh (mul_nonneg a.le r0)]
  --> w : ¬l < 5e-2  ⊢ (1 - cw (aa g i) r) / r ≤ (1 - cw (aa g i) h) / l
  · exact div_le_div₀ (by linarith) (by linarith) (by linarith) lr
lemma dE (x y z : ℝ) (f) : ‖!₂[x,y,z]-pt f‖=√((x-f 0)^2+(y-f 1)^2+(z-f 2)^2) := by
  simp [EuclideanSpace.norm_eq,Fin.sum_univ_three,pt]
lemma seOK {m r h : ℝ} (a : 0 ≤ m) (b : 0 ≤ r) (c : 0 < h) (d : r ≤ h) : se m h ≤ softCoulomb m r := by
  rw [se,←softCoulomb_eq_erf _ c.ne']
  --> ⊢ softCoulomb m h ≤ softCoulomb m r
  refine mul_le_mul_of_nonneg_left (intervalIntegral.integral_mono (by positivity) (Continuous.intervalIntegrable (by fun_prop) _ _) (Continuous.intervalIntegrable (by fun_prop) _ _) fun t => ?_) (by positivity)
  --> t : ℝ  ⊢ Real.exp (-t ^ 2 * h ^ 2) ≤ Real.exp (-t ^ 2 * r ^ 2)
  simp only [neg_mul]; /-> ⊢ Real.exp (-(t ^ 2 * h ^ 2)) ≤ Real.exp (-(t ^ 2 * r ^ 2)) -/ gcongr
lemma leaf (F : N.Facts) {g s x y z h} (hg : g<2) (p : Space) (h0 : 0<h) (a : |p 0-x|≤h) (b : |p 1-y|≤h) (c : |p 2-z|≤h) (H : 0 < if s=0 then m0 g x y z h else m1 g x y z h) : Good g s p := by
  have n : ‖p-!₂[x,y,z]‖≤1.733*h := by
    apply le_of_sq_le_sq _ (by positivity)
    --> ⊢ ‖p - !₂[x, y, z]‖ ^ 2 ≤ (1.733 * h) ^ 2
    have q {t : ℝ} (k : |t|≤h) : t^2≤h^2 := sq_le_sq' (abs_le.1 k).1 (abs_le.1 k).2
    rw [nsq]; simp; /-> ⊢ (p.ofLp 0 - x) ^ 2 + (p.ofLp 1 - y) ^ 2 + (p.ofLp 2 - z) ^ 2 ≤ (1.733 * h) ^ 2 -/ nlinarith [q a,q b,q c]
  have d (f) := abs_le.1 ((abs_norm_sub_norm_le (p-pt f) (!₂[x,y,z]-pt f)).trans (by rw [sub_sub_sub_cancel_right]))
  --> d : ∀ (f : ℕ → ℝ), -‖p - !₂[x, y, z]‖ ≤ ‖p - pt f‖ - ‖!₂[x, y, z] - pt f‖ ∧ ‖p - pt f‖ - ‖!₂[x, y, z] - pt f‖ ≤ ‖p - !₂[x, y, z]‖
  simp only [dE] at d
  --> d : ∀ (f : ℕ → ℝ), -‖p - !₂[x, y, z]‖ ≤ ‖p - pt f‖ - √((x - f 0) ^ 2 + (y - f 1) ^ 2 + (z - f 2) ^ 2) ∧ ‖p - pt f‖ - √((x - f 0) ^ 2 + (y - f 1) ^ 2 + (z - f 2) ^ 2) ≤ ‖p - !₂[x, y, z]‖
  have lo (i) : max 0 (dX g i x y z-1.733*h)≤‖p-pt (XX g i)‖ := max_le (norm_nonneg _) (by unfold dX; /-> i : ℕ  ⊢ √((x - XX g i 0) ^ 2 + (y - XX g i 1) ^ 2 + (z - XX g i 2) ^ 2) - 1.733 * h ≤ ‖p - pt (XX g i)‖ -/ linarith [(d (XX g i)).1])
  unfold Good
  --> ⊢ if s = 0 then ∑ i ∈ range 4, tt g i * cw (aa g i) ‖p - pt (XX g i)‖ ≤ 1 else ee g + ∑ i ∈ range 4, ur g i ‖p - pt (XX g i)‖ ≤ scr g p
  split_ifs at H ⊢
  --> h✝ : s = 0;  H : 0 < m0 g x y z h  ⊢ ∑ i ∈ range 4, tt g i * cw (aa g i) ‖p - pt (XX g i)‖ ≤ 1
  · refine le_trans (sum_le_sum fun i hi => ?_) (sub_pos.1 H).le
    --> i : ℕ;  hi : i ∈ range 4
    --> ⊢ tt g i * cw (aa g i) ‖p - pt (XX g i)‖ ≤ tt g i * cw (aa g i) (max 0 (dX g i x y z - 1.733 * h))
    obtain ⟨a,t,-⟩ := F.2.2.1 g hg i (mem_range.1 hi)
    --> a : 0 < aa g i;  t : 0 < tt g i
    exact mul_le_mul_of_nonneg_left (cwm a (le_max_left _ _) (lo i)) t.le
  --> h✝ : ¬s = 0;  H : 0 < m1 g x y z h  ⊢ ee g + ∑ i ∈ range 4, ur g i ‖p - pt (XX g i)‖ ≤ scr g p
  · have k {a b c d e : ℝ} (h : 0<a-b-e) (_ : c≤b) (_ : a≤d) : e+c≤d := by linarith
    refine k H (sum_le_sum fun i hi => ?_) (sum_le_sum fun i hi => ?_)
    --> i : ℕ;  hi : i ∈ range 4
    --> ⊢ ur g i ‖p - pt (XX g i)‖ ≤ ub g i (max 0 (dX g i x y z - 1.733 * h)) (dX g i x y z + 1.733 * h)
    · obtain ⟨a,t,z,k,-⟩ := F.2.2.1 g hg i (mem_range.1 hi)
      --> c : |p.ofLp 2 - z✝| ≤ h;  n : ‖p - !₂[x, y, z✝]‖ ≤ 1.733 * h
      --> d : ∀ (f : ℕ → ℝ), -‖p - !₂[x, y, z✝]‖ ≤ ‖p - pt f‖ - √((x - f 0) ^ 2 + (y - f 1) ^ 2 + (z✝ - f 2) ^ 2) ∧ ‖p - pt f‖ - √((x - f 0) ^ 2 + (y - f 1) ^ 2 + (z✝ - f 2) ^ 2) ≤ ‖p - !₂[x, y, z✝]‖
      --> lo : ∀ (i : ℕ), max 0 (dX g i x y z✝ - 1.733 * h) ≤ ‖p - pt (XX g i)‖;  H : 0 < m1 g x y z✝ h
      --> a : 0 < aa g i;  t : 0 < tt g i;  z : 0 < ZZ i;  k : 0 < KK g i
      --> ⊢ ur g i ‖p - pt (XX g i)‖ ≤ ub g i (max 0 (dX g i x y z✝ - 1.733 * h)) (dX g i x y z✝ + 1.733 * h)
      exact ubOK a t z k (le_max_left _ _) (lo i) (by unfold dX; /-> ⊢ ‖p - pt (XX g i)‖ ≤ √((x - XX g i 0) ^ 2 + (y - XX g i 1) ^ 2 + (z✝ - XX g i 2) ^ 2) + 1.733 * h -/ linarith [(d (XX g i)).2])
    --> i : ℕ;  hi : i ∈ range 8
    --> ⊢ qq g i * sf g i (dP g i x y z + 1.733 * h) ≤ qq g i * softCoulomb (1 / √(ww g + vv g i)) ‖p - pt (PP g i)‖
    · refine mul_le_mul_of_nonneg_left ?_ (F.2.2.2.1 g hg i (mem_range.1 hi)).1.le
      --> ⊢ sf g i (dP g i x y z + 1.733 * h) ≤ softCoulomb (1 / √(ww g + vv g i)) ‖p - pt (PP g i)‖
      have : ‖p-pt (PP g i)‖≤dP g i x y z+1.733*h := by unfold dP; /-> ⊢ ‖p - pt (PP g i)‖ ≤ √((x - PP g i 0) ^ 2 + (y - PP g i 1) ^ 2 + (z - PP g i 2) ^ 2) + 1.733 * h -/ linarith [(d (PP g i)).2]
      have z : 0 < dP g i x y z+1.733*h := by unfold dP; /-> ⊢ 0 < √((x - PP g i 0) ^ 2 + (y - PP g i 1) ^ 2 + (z - PP g i 2) ^ 2) + 1.733 * h -/ positivity
      --> ⊢ sf g i (dP g i x y z✝ + 1.733 * h) ≤ softCoulomb (1 / √(ww g + vv g i)) ‖p - pt (PP g i)‖
      simp only [sf]
      --> ⊢ (if dP g i x y z✝ + 1.733 * h < rk (ix 14 0 8192 (dP g i x y z✝ + 1.733 * h) + 1) then st g i (ix 14 0 8192 (dP g i x y z✝ + 1.733 * h) + 1) else se (1 / √(ww g + vv g i)) (dP g i x y z✝ + 1.733 * h)) ≤ …
      split_ifs with w
      --> w : dP g i x y z✝ + 1.733 * h < rk (ix 14 0 8192 (dP g i x y z✝ + 1.733 * h) + 1)
      --> ⊢ st g i (ix 14 0 8192 (dP g i x y z✝ + 1.733 * h) + 1) ≤ softCoulomb (1 / √(ww g + vv g i)) ‖p - pt (PP g i)‖
      · exact seOK (by positivity) (norm_nonneg _) (z.trans w) (this.trans w.le)
      --> w : ¬dP g i x y z✝ + 1.733 * h < rk (ix 14 0 8192 (dP g i x y z✝ + 1.733 * h) + 1)
      --> ⊢ se (1 / √(ww g + vv g i)) (dP g i x y z✝ + 1.733 * h) ≤ softCoulomb (1 / √(ww g + vv g i)) ‖p - pt (PP g i)‖
      · exact seOK (by positivity) (norm_nonneg _) z this
lemma halfB {p x h : ℝ} (a : |p-x|≤h) : ∃ i∈range 2, |p-(x+((i:ℕ)-0.5)*h)|≤h/2 := …  -- left out, as it's much like another proof
lemma treeOK (F : N.Facts) {g s} (hg : g<2) (p : Space) (B : ¬Good g s p) (n) : ∀ x y z h, 0<h → |p 0-x|≤h → |p 1-y|≤h → |p 2-z|≤h → tree g s n x y z h=0 := by
  induction n with
  --> ⊢ ∀ (x : (fun x => ℝ) 0) (y : (fun x => ℝ) 1) (z : (fun x => ℝ) 2) (h : (fun x => ℝ) 0), 0 < h → |p.ofLp 0 - x| ≤ h → |p.ofLp 1 - y| ≤ h → |p.ofLp 2 - z| ≤ h → tree g s 0 x y z h = 0
  | zero => intro x y z h h0 a b c; rw [tree,if_neg (mt (leaf F hg p h0 a b c) B)]; /-> x y z h : ℝ;  h0 : 0 < h;  a : |p.ofLp 0 - x| ≤ h;  b : |p.ofLp 1 - y| ≤ h;  c : |p.ofLp 2 - z| ≤ h  ⊢ (if 0 = 0 then 0 else ∏ i ∈ range 8, tree g s (0 - 1) (x + (↑(i % 2) - 0.5) * h) (y + (↑(i / 2 % 2) - 0.5) * h) (z + (↑(i / 4) - 0.5) * h) (h / 2)) = 0 -/ simp
  | succ n ih =>
    --> ih : ∀ (x : (fun x => ℝ) 0) (y : (fun x => ℝ) 1) (z : (fun x => ℝ) 2) (h : (fun x => ℝ) 0), 0 < h → |p.ofLp 0 - x| ≤ h → |p.ofLp 1 - y| ≤ h → |p.ofLp 2 - z| ≤ h → tree g s n x y z h = 0
    --> ⊢ ∀ (x : (fun x => ℝ) 0) (y : (fun x => ℝ) 1) (z : (fun x => ℝ) 2) (h : (fun x => ℝ) 0), 0 < h → |p.ofLp 0 - x| ≤ h → |p.ofLp 1 - y| ≤ h → |p.ofLp 2 - z| ≤ h → tree g s (n + 1) x y z h = 0
    intro x y z h h0 a b c
    --> x y z h : ℝ;  h0 : 0 < h;  a : |p.ofLp 0 - x| ≤ h;  b : |p.ofLp 1 - y| ≤ h;  c : |p.ofLp 2 - z| ≤ h
    rw [tree,if_neg (mt (leaf F hg p h0 a b c) B),if_neg (by omega)]
    --> ⊢ ∏ i ∈ range 8, tree g s (n + 1 - 1) (x + (↑(i % 2) - 0.5) * h) (y + (↑(i / 2 % 2) - 0.5) * h) (z + (↑(i / 4) - 0.5) * h) (h / 2) = 0
    obtain ⟨i,hi,a⟩ := halfB a
    --> i : ℕ;  hi : i ∈ range 2;  a : |p.ofLp 0 - (x + (↑i - 0.5) * h)| ≤ h / 2
    obtain ⟨j,hj,b⟩ := halfB b
    --> j : ℕ;  hj : j ∈ range 2;  b : |p.ofLp 1 - (y + (↑j - 0.5) * h)| ≤ h / 2
    obtain ⟨k,hk,c⟩ := halfB c
    --> k : ℕ;  hk : k ∈ range 2;  c : |p.ofLp 2 - (z + (↑k - 0.5) * h)| ≤ h / 2
    rw [mem_range] at hi hj hk
    --> hi : i < 2;  hj : j < 2;  hk : k < 2
    refine prod_eq_zero (i:=i+2*j+4*k) (mem_range.2 (by omega)) ?_
    --> ⊢ tree g s (n + 1 - 1) (x + (↑((i + 2 * j + 4 * k) % 2) - 0.5) * h) (y + (↑((i + 2 * j + 4 * k) / 2 % 2) - 0.5) * h) (z + (↑((i + 2 * j + 4 * k) / 4) - 0.5) * h) (h / 2) = 0
    rw [show (i+2*j+4*k)%2=i by omega,show (i+2*j+4*k)/2%2=j by omega,show (i+2*j+4*k)/4=k by omega]
    --> ⊢ tree g s (n + 1 - 1) (x + (↑i - 0.5) * h) (y + (↑j - 0.5) * h) (z + (↑k - 0.5) * h) (h / 2) = 0
    exact ih _ _ _ _ (by positivity) a b c
lemma allGood (F : N.Facts) {g} (hg : g<2) (s) (hs : s<2) (p) : Good g s p := by
  rcases le_total ‖p‖ 1024 with k|k
  --> k : ‖p‖ ≤ 1024
  · by_contra B
    --> B : ¬Good g s p  ⊢ False
    have q (i) : |p i-0|≤1024 := by simpa using (PiLp.norm_apply_le p i).trans k
    have t := F.2.2.2.2.2.1 (g+2*s) (by omega)
    --> t : 0 < if g + 2 * s < 4 then tree ((g + 2 * s) % 2) ((g + 2 * s) / 2) 23 0 0 0 1024 else 1
    rw [if_pos (by omega),show (g+2*s)%2=g by omega,show (g+2*s)/2=s by omega] at t
    --> t : 0 < tree g s 23 0 0 0 1024
    exact t.ne' (treeOK F hg p B _ _ _ _ _ (by norm_num) (q 0) (q 1) (q 2))
  --> k : 1024 ≤ ‖p‖
  obtain ⟨-,-,A,Q,T,-⟩ := F
  --> A : ∀ g < 2, ∀ i < 4, 0 < aa g i ∧ 0 < tt g i ∧ 0 < ZZ i ∧ 0 < KK g i ∧ nn g i < 2 ∧ dX g i 0 0 0 < 24
  --> Q : ∀ g < 2, ∀ i < 8, 0 < qq g i ∧ 0 < vv g i
  --> T : ∀ g < 2, 0 < ww g ∧ ∑ i ∈ range 4, tt g i * cw (aa g i) 1000 < 1 ∧ ∑ i ∈ range 4, (ZZ i * (1 / 1000) + KK g i * cw (aa g i) 1000) < -ee g
  obtain ⟨-,t1,t2⟩ := T g hg
  --> t1 : ∑ i ∈ range 4, tt g i * cw (aa g i) 1000 < 1
  --> t2 : ∑ i ∈ range 4, (ZZ i * (1 / 1000) + KK g i * cw (aa g i) 1000) < -ee g
  have d (i) (hi : i∈range 4) : 1000≤‖p-pt (XX g i)‖ := by
    have : ‖pt (XX g i)‖<24 := by simpa [dX,pt,EuclideanSpace.norm_eq,Fin.sum_univ_three] using (A g hg i (mem_range.1 hi)).2.2.2.2.2
    linarith [norm_sub_norm_le p (pt (XX g i))]
  unfold Good
  --> ⊢ if s = 0 then ∑ i ∈ range 4, tt g i * cw (aa g i) ‖p - pt (XX g i)‖ ≤ 1 else ee g + ∑ i ∈ range 4, ur g i ‖p - pt (XX g i)‖ ≤ scr g p
  split_ifs
  --> h✝ : s = 0  ⊢ ∑ i ∈ range 4, tt g i * cw (aa g i) ‖p - pt (XX g i)‖ ≤ 1
  · refine le_trans (sum_le_sum fun i hi => ?_) t1.le
    --> i : ℕ;  hi : i ∈ range 4  ⊢ tt g i * cw (aa g i) ‖p - pt (XX g i)‖ ≤ tt g i * cw (aa g i) 1000
    obtain ⟨a,t,-⟩ := A g hg i (mem_range.1 hi)
    --> a : 0 < aa g i;  t : 0 < tt g i
    exact mul_le_mul_of_nonneg_left (cwm a (by norm_num) (d i hi)) t.le
  --> h✝ : ¬s = 0  ⊢ ee g + ∑ i ∈ range 4, ur g i ‖p - pt (XX g i)‖ ≤ scr g p
  have : 0 ≤ scr g p := sum_nonneg fun i hi => mul_nonneg (Q g hg i (mem_range.1 hi)).1.le (softCoulomb_nonneg (by positivity) _)
  suffices ∑ i∈range 4, ur g i ‖p-pt (XX g i)‖ ≤ -ee g by linarith
  refine le_trans (sum_le_sum fun i hi => ?_) t2.le
  --> i : ℕ;  hi : i ∈ range 4  ⊢ ur g i ‖p - pt (XX g i)‖ ≤ ZZ i * (1 / 1000) + KK g i * cw (aa g i) 1000
  obtain ⟨a,t,z,k,-⟩ := A g hg i (mem_range.1 hi)
  --> a : 0 < aa g i;  t : 0 < tt g i;  z : 0 < ZZ i;  k : 0 < KK g i
  have c := cw0 (aa g i) ‖p-pt (XX g i)‖
  --> c : 0 ≤ cw (aa g i) ‖p - pt (XX g i)‖
  have e := d i hi
  --> e : 1000 ≤ ‖p - pt (XX g i)‖
  have m := cwm a (by norm_num) e
  --> m : cw (aa g i) ‖p - pt (XX g i)‖ ≤ cw (aa g i) 1000
  refine (sub_le_self _ (by positivity)).trans ?_
  --> ⊢ ZZ i * ((1 - cw (aa g i) ‖p - pt (XX g i)‖) / ‖p - pt (XX g i)‖) + KK g i * cw (aa g i) ‖p - pt (XX g i)‖ ≤ …
  gcongr; /-> ⊢ 1 - cw (aa g i) ‖p - pt (XX g i)‖ ≤ 1 -/ linarith
end

-- Module L
section
open QM Numerics Finset
noncomputable def veff (g : ℕ) (x : Space) := scr g x-∑ i∈range 4, ZZ i/‖x-pt (XX g i)‖
lemma spinOK (F : N.Facts) {g} (hg : g<2) {ψ : Config 15 → ℝ} (T : Test ψ) (P : Pauli 8 ψ) (s) : (spinCount 15 8 s*ee g-cost g)*(∫ x, ψ x^2) ≤ ∑ i with spin 8 i=s, ((∫ x, gradSqOf i ψ x)/2+∫ x, veff g (x i)*ψ x^2) := by
  have A (i : Fin 4) := F.2.2.1 g hg i i.2
  --> A : ∀ (i : Fin 4), 0 < aa g ↑i ∧ 0 < tt g ↑i ∧ 0 < ZZ ↑i ∧ 0 < KK g ↑i ∧ nn g ↑i < 2 ∧ dX g (↑i) 0 0 0 < 24
  choose f fr fn H using fun i : Fin 4 => atomG (A i).1 (div_pos (A i).2.2.1 (A i).2.1) (A i).2.2.2.2.1 (pt (XX g i))
  --> f : Fin 4 → Space → ℝ;  fr : ∀ (i : Fin 4), Rapid (f i)
  --> fn : ∀ (i : Fin 4), ∫ (x : Space), f i x ^ 2 ≤ 1
  --> H : ∀ (i : Fin 4) (u : Space → ℝ), Test u → 0 ≤ (∫ (x : Space), den (aa g ↑i) (ZZ ↑i / tt g ↑i) (pt (XX g ↑i)) u x - bl (nn g ↑i) (ZZ ↑i / tt g ↑i) * (win (aa g ↑i) (pt (XX g ↑i)) x * u x) ^ 2) + ↑(nn g ↑i) * 3 / 8 * (ZZ ↑i / tt g ↑i) ^ 2 * (∫ (x : Space), f i x * u x) ^ 2
  have W : Weight (veff g) := by unfold veff scr; /-> ⊢ Weight fun x => ∑ i ∈ range 8, qq g i * softCoulomb (1 / √(ww g + vv g i)) ‖x - pt (PP g i)‖ - ∑ i ∈ range 4, ZZ i / ‖x - pt (XX g i)‖ -/ fun_prop
  let w := fun i : Fin 4 => (nn g i:ℝ)*tt g i*3/8*(ZZ i/tt g i)^2
  have w0 (i) : 0≤w i := by have := (A i).2.1; dsimp only [w]; /-> this : 0 < tt g ↑i  ⊢ 0 ≤ ↑(nn g ↑i) * tt g ↑i * 3 / 8 * (ZZ ↑i / tt g ↑i) ^ 2 -/ positivity
  refine le_trans ?_ (filling_squares (t:=univ) (w:=w) (e:=ee g) s (by omega) P T W (fun i _=>fr i) (fun i _=>w0 i) fun u hu => ?_)
  --> ⊢ … ≤ (↑(spinCount 15 8 s) * ee g - ∑ a, w a * ∫ (y : Space), f a y ^ 2) * ∫ (x : Config 15), ψ x ^ 2
  · refine mul_le_mul_of_nonneg_right (sub_le_sub_left ?_ _) (by positivity)
    --> ⊢ ∑ a, w a * ∫ (y : Space), f a y ^ 2 ≤ cost g
    rw [cost,sum_range]
    --> ⊢ ∑ a, w a * ∫ (y : Space), f a y ^ 2 ≤ ∑ i, ↑(nn g ↑i) * tt g ↑i * 3 / 8 * (ZZ ↑i / tt g ↑i) ^ 2
    exact sum_le_sum fun i _ => mul_le_of_le_one_right (w0 i) (fn i)
  --> u : Space → ℝ;  hu : Test u
  --> ⊢ ee g * ∫ (y : Space), u y ^ 2 ≤ form₁ (veff g) u u + ∑ a, w a * (∫ (y : Space), f a y * u y) ^ 2
  have ut := hu.trial
  --> ut : Trial u
  let D := fun (i : Fin 4) x => den (aa g i) (ZZ i/tt g i) (pt (XX g i)) u x-bl (nn g i) (ZZ i/tt g i)*(win (aa g i) (pt (XX g i)) x*u x)^2
  have I (i) : Integrable (fun x => tt g (i:Fin 4)*D i x) := by
    have := winT (A i).1 (pt (XX g i))
    --> this : Trial (win (aa g ↑i) (pt (XX g ↑i)))
    dsimp only [D,den]; /-> ⊢ Integrable (fun x => tt g ↑i * (win (aa g ↑i) (pt (XX g ↑i)) x ^ 2 * gradSq u x / 2 + (3 * aa g ↑i - 2 * aa g ↑i ^ 2 * ‖x - pt (XX g ↑i)‖ ^ 2 - ZZ ↑i / tt g ↑i / ‖x - pt (XX g ↑i)‖) * (win (aa g ↑i) (pt (XX g ↑i)) x * u x) ^ 2 - bl (nn g ↑i) (ZZ ↑i / tt g ↑i) * (win (aa g ↑i) (pt (XX g ↑i)) x * u x) ^ 2)) volume -/ fun_prop
  have e (i : Fin 4) (x) : tt g i*D i x=tt g i*cw (aa g i) ‖x-pt (XX g i)‖*(gradSq u x/2)+(ur g i ‖x-pt (XX g i)‖-ZZ i/‖x-pt (XX g i)‖)*u x^2 := by
    have k := mul_div_cancel₀ (ZZ i) (A i).2.1.ne'
    --> k : tt g ↑i * (ZZ ↑i / tt g ↑i) = ZZ ↑i
    linear_combination (norm := (simp only [D,den,ur,KK,cw,win]; ring)) (-(win (aa g i) (pt (XX g i)) x*u x)^2/‖x-pt (XX g i)‖)*k
  have m : ∫ x, ∑ i : Fin 4, tt g i*D i x ≤ ∫ x, (gradSq u x/2+veff g x*u x^2-ee g*u x^2) := by
    refine integral_mono (integrable_finsetSum _ fun i _=>I i) (by fun_prop) fun x => ?_
    --> x : Space  ⊢ ∑ i, tt g ↑i * D i x ≤ gradSq u x / 2 + veff g x * u x ^ 2 - ee g * u x ^ 2
    have a := allGood F hg 0 (by omega) x
    --> a : Good g 0 x
    have b := allGood F hg 1 (by omega) x
    --> b : Good g 1 x
    simp only [Good,if_true,one_ne_zero,if_false,sum_range] at a b
    --> a : ∑ i, tt g ↑i * cw (aa g ↑i) ‖x - pt (XX g ↑i)‖ ≤ 1
    --> b : ee g + ∑ i, ur g ↑i ‖x - pt (XX g ↑i)‖ ≤ scr g x
    simp only [e,sum_add_distrib,←sum_mul,sum_sub_distrib,veff,sum_range]
    --> ⊢ (∑ i, tt g ↑i * cw (aa g ↑i) ‖x - pt (XX g ↑i)‖) * (gradSq u x / 2) + (∑ x_1, ur g ↑x_1 ‖x - pt (XX g ↑x_1)‖ - ∑ x_1, ZZ ↑x_1 / ‖x - pt (XX g ↑x_1)‖) * u x ^ 2 ≤ gradSq u x / 2 + (scr g x - ∑ x_1, ZZ ↑x_1 / ‖x - pt (XX g ↑x_1)‖) * u x ^ 2 - ee g * u x ^ 2
    have : 0≤gradSq u x := by unfold gradSq; /-> ⊢ 0 ≤ ∑ k, pd (unit k) u x ^ 2 -/ positivity
    linarith [mul_le_mul_of_nonneg_right a this,mul_le_mul_of_nonneg_right b (sq_nonneg (u x))]
  rw [integral_finsetSum _ fun i _=>I i,integral_sub (by fun_prop) (by fun_prop),integral_add (by fun_prop) (by fun_prop)] at m
  --> m : ∑ i, ∫ (a : Space), tt g ↑i * D i a ≤ ((∫ (a : Space), gradSq u a / 2) + ∫ (a : Space), veff g a * u a ^ 2) - ∫ (a : Space), ee g * u a ^ 2
  simp only [integral_const_mul,integral_div] at m
  --> m : ∑ x, tt g ↑x * ∫ (a : Space), D x a ≤ ((∫ (a : Space), gradSq u a) / 2 + ∫ (a : Space), veff g a * u a ^ 2) - ee g * ∫ (a : Space), u a ^ 2
  have k : 0≤∑ i : Fin 4, (tt g i*(∫ x, D i x)+w i*(∫ x, f i x*u x)^2) := sum_nonneg fun i _ => by
    --> i : Fin 4;  x✝ : i ∈ univ
    --> ⊢ 0 ≤ (tt g ↑i * ∫ (x : Space), D i x) + w i * (∫ (x : Space), f i x * u x) ^ 2
    dsimp only [D,w]; /-> ⊢ 0 ≤ (tt g ↑i * ∫ (x : Space), den (aa g ↑i) (ZZ ↑i / tt g ↑i) (pt (XX g ↑i)) u x - bl (nn g ↑i) (ZZ ↑i / tt g ↑i) * (win (aa g ↑i) (pt (XX g ↑i)) x * u x) ^ 2) + ↑(nn g ↑i) * tt g ↑i * 3 / 8 * (ZZ ↑i / tt g ↑i) ^ 2 * (∫ (x : Space), f i x * u x) ^ 2 -/ linarith [mul_nonneg (A i).2.1.le (H i u hu)]
  rw [sum_add_distrib] at k
  --> k : 0 ≤ (∑ x, tt g ↑x * ∫ (x_1 : Space), D x x_1) + ∑ x, w x * (∫ (x_1 : Space), f x x_1 * u x_1) ^ 2
  rw [form₁_self W ut]; /-> ⊢ ee g * ∫ (y : Space), u y ^ 2 ≤ ((∫ (x : Space), gradSq u x) / 2 + ∫ (x : Space), veff g x * u x ^ 2) + … -/ linarith
lemma lowOK (F : N.Facts) (g) (hg : g<2) : lower g≤(molecule 15 8 (nuc g)).groundEnergy := by
  have R := regular_molecule 15 8 (nuc g)
  --> R : Regular (molecule 15 8 (nuc g))
  refine R.le_groundEnergy_iff_states.2 fun ψ ⟨a,b,P,n⟩ => ?_
  --> ψ : (Fin 15 → Space) → ℝ;  x✝ : (molecule 15 8 (nuc g)).IsState ψ;  a : ContDiff ℝ (↑⊤) ψ
  --> b : HasCompactSupport ψ;  P : (molecule 15 8 (nuc g)).Allowed ψ
  --> n : ∫ (x : Fin 15 → Space), ψ x ^ 2 = 1  ⊢ lower g ≤ (molecule 15 8 (nuc g)).energy ψ
  have T : Test ψ := ⟨a,b⟩
  have t := T.trial
  --> t : Trial ψ
  have W := R.weight
  --> W : Weight (molecule 15 8 (nuc g)).potential
  have S := add_spins (spinOK F hg T P 0) (spinOK F hg T P 1)
  --> S : ((↑(spinCount 15 8 0) * ee g - cost g) * ∫ (x : Config 15), ψ x ^ 2) + (↑(spinCount 15 8 1) * ee g - cost g) * ∫ (x : Config 15), ψ x ^ 2 ≤ ∑ i, ((∫ (x : Config 15), gradSqOf i ψ x) / 2 + ∫ (x : Config 15), veff g (x i) * ψ x ^ 2)
  have V (i : Fin 15) : Weight fun x : Config 15 => veff g (x i) := by unfold veff scr; /-> ⊢ Weight fun x => ∑ i_1 ∈ range 8, qq g i_1 * softCoulomb (1 / √(ww g + vv g i_1)) ‖x i - pt (PP g i_1)‖ - ∑ i_1 ∈ range 4, ZZ i_1 / ‖x i - pt (XX g i_1)‖ -/ fun_prop
  unfold lower
  --> ⊢ 15 * ee g - 2 * cost g + (nr g - 15 * (1 / √(2 * Real.pi * ww g)) - JJ g / 2) ≤ (molecule 15 8 (nuc g)).energy ψ
  generalize hC : nr g-15*(1/√(2*Real.pi*ww g))-JJ g/2=C
  --> C : ℝ;  hC : nr g - 15 * (1 / √(2 * Real.pi * ww g)) - JJ g / 2 = C
  --> ⊢ 15 * ee g - 2 * cost g + C ≤ (molecule 15 8 (nuc g)).energy ψ
  have m : ∫ x, (C*ψ x^2+∑ i, veff g (x i)*ψ x^2) ≤ ∫ x, (molecule 15 8 (nuc g)).potential x*ψ x^2 := by
    refine integral_mono_ae (by fun_prop) (by fun_prop) ?_
    --> ⊢ (fun x => …) ≤ᵐ[volume] fun x => …
    filter_upwards [ae_distinct] with x hx
    --> x : Fin 15 → Space;  hx : ∀ (i j : Fin 15), i ≠ j → x i ≠ x j
    --> ⊢ C * ψ x ^ 2 + ∑ i, veff g (x i) * ψ x ^ 2 ≤ (molecule 15 8 (nuc g)).potential x * ψ x ^ 2
    rw [←sum_mul,←add_mul]
    --> ⊢ (C + ∑ i, veff g (x i)) * ψ x ^ 2 ≤ (molecule 15 8 (nuc g)).potential x * ψ x ^ 2
    refine mul_le_mul_of_nonneg_right ?_ (sq_nonneg _)
    --> ⊢ C + ∑ i, veff g (x i) ≤ (molecule 15 8 (nuc g)).potential x
    have o := (onsager_clouds x (w:=fun _=>ww g) (fun _=>(F.2.2.2.2.1 g hg).1) (range 8) (qq g) (fun i=>pt (PP g i)) (v:=vv g) fun i hi=>(F.2.2.2.1 g hg i (mem_range.1 hi)).2).trans (sum_le_sum fun i _=>sum_le_sum fun j hj=>softCoulomb_le _ (norm_pos_iff.2 (sub_ne_zero.2 (hx i j (mem_Iio.1 hj).ne'))))
    --> o : ∑ i, (∑ a ∈ range 8, qq g a * softCoulomb (1 / √(ww g + vv g a)) ‖x i - pt (PP g a)‖ - 1 / √(2 * Real.pi * ww g)) - (∑ a ∈ range 8, ∑ b ∈ range 8, qq g a * softCoulomb (1 / √(vv g a + vv g b)) ‖pt (PP g a) - pt (PP g b)‖ * qq g b) / 2 ≤ ∑ i, ∑ i_1 < i, 1 / ‖x i - x i_1‖
    have j : JJ g=∑ a∈range 8, ∑ b∈range 8, qq g a*softCoulomb (1/√(vv g a+vv g b)) ‖pt (PP g a)-pt (PP g b)‖*qq g b := by
      refine sum_congr rfl fun a _=>sum_congr rfl fun b _=>?_
      --> a : ℕ;  x✝¹ : a ∈ range 8;  b : ℕ;  x✝ : b ∈ range 8
      --> ⊢ qq g a * (2 * (1 / √(vv g a + vv g b)) / √Real.pi * boys 0 ((1 / √(vv g a + vv g b)) ^ 2 * ∑ k ∈ range 3, (PP g a k - PP g b k) ^ 2)) * qq g b = …
      simp [softCoulomb_eq_boys,nsq,pt,sum_range_succ]
    rw [←j] at o
    --> o : … - JJ g / 2 ≤ ∑ i, ∑ i_1 < i, 1 / ‖x i - x i_1‖
    simp only [molecule,nrE]
    --> ⊢ C + ∑ i, veff g (x i) ≤ coulomb (nuc g) x + nr g
    simp only [coulomb,nuc,sum_nucleiOf,veff,scr,pt,sum_sub_distrib,sum_const,card_univ,Fintype.card_fin,nsmul_eq_mul,Nat.cast_ofNat] at o ⊢
    --> o : ∑ x_1, ∑ a ∈ range 8, qq g a * softCoulomb (1 / √(ww g + vv g a)) ‖x x_1 - !₂[PP g a 0, PP g a 1, PP g a 2]‖ - 15 * (1 / √(2 * Real.pi * ww g)) - JJ g / 2 ≤ ∑ i, ∑ i_1 < i, 1 / ‖x i - x i_1‖
    --> ⊢ C + (∑ x_1, ∑ i ∈ range 8, qq g i * softCoulomb (1 / √(ww g + vv g i)) ‖x x_1 - !₂[PP g i 0, PP g i 1, PP g i 2]‖ - ∑ x_1, ∑ i ∈ range 4, ZZ i / ‖x x_1 - !₂[XX g i 0, XX g i 1, XX g i 2]‖) ≤ ∑ x_1, ∑ j < x_1, 1 / ‖x x_1 - x j‖ - ∑ x_1, ∑ x_2 ∈ range 4, ZZ x_2 / ‖x x_1 - !₂[XX g x_2 0, XX g x_2 1, XX g x_2 2]‖ + nr g
    linarith
  rw [integral_add (by fun_prop) (by fun_prop),integral_const_mul,integral_finsetSum _ (by intros; fun_prop),n] at m
  --> m : C * 1 + ∑ i, ∫ (a : Fin 15 → Space), veff g (a i) * ψ a ^ 2 ≤ …
  rw [energy_eq W t]
  --> ⊢ 15 * ee g - 2 * cost g + C ≤ ∑ i, (∫ (x : Config 15), gradSqOf i ψ x) / (2 * (molecule 15 8 (nuc g)).mass i) + ∫ (x : Fin 15 → Space), (molecule 15 8 (nuc g)).potential x * ψ x ^ 2
  have ms (i) : (molecule 15 8 (nuc g)).mass i=1 := rfl
  simp only [ms,mul_one]
  --> ⊢ 15 * ee g - 2 * cost g + C ≤ ∑ x, (∫ (x_1 : Config 15), gradSqOf x ψ x_1) / 2 + …
  norm_num [n,spinCount,sum_add_distrib] at S
  --> S : 8 * ee g - cost g + (7 * ee g - cost g) ≤ ∑ x, (∫ (x_1 : Config 15), gradSqOf x ψ x_1) / 2 + ∑ x, ∫ (x_1 : Config 15), veff g (x_1 x) * ψ x_1 ^ 2
  linarith
end

-- Module U
section
open QM Numerics Finset
lemma hc0 (p : ℝ) (X : Space) : hermiteCoulomb 0 p ![0,0,0] X = boys 0 (p*(X 0^2+X 1^2+X 2^2)) := by
  have a (x) : qm_gauss_coefficient 0 0 x=1 := by rw [qm_gauss_coefficient]; simp
  have b (x e t) : qm_boys_down 0 0 x e t=t := by rw [qm_boys_down]; simp
  simp [hermiteCoulomb_eq,qm_hermite_coulomb,a,b]
lemma upOK (h : N.Facts) (g) (hg : g<2) : (molecule 15 8 (nuc g)).groundEnergy ≤ upper g := by
  have ha := h.1 g hg
  --> ha : ∀ i < 58, 0 < al g i
  let b := fun p => gto (al g p) (pt (BB g p)) 0
  have hb : ∀ p<58, Trial (b p) := fun p hp => by
    --> p : ℕ;  hp : p < 58  ⊢ Trial (b p)
    have := ha p hp
    --> this : 0 < al g p
    dsimp only [b]; /-> ⊢ Trial (gto (al g p) (pt (BB g p)) 0) -/ fun_prop (disch := assumption)
  have ap {p q} (hp : p<58) (hq : q<58) := add_pos (ha p hp) (ha q hq)
  --> ap : ∀ {p q : ℕ}, p < 58 → q < 58 → 0 < al g p + al g q
  have o (s n) (hs : s<2) (hn : n≤8) : Orbitals n (combine 58 b (UU g s)) := by
    refine orbitals_of_gramSchmidt hb (SS g) (CC g s) (WW g s) ?_ ?_ ?_ fun i hi => h.2.1 g hg s hs i (by omega)
    --> ⊢ ∀ p < 58, ∀ q < 58, ∫ (y : Space), b p y * b q y = SS g p q
    · intro p hp q hq
      --> p : ℕ;  hp : p < 58;  q : ℕ;  hq : q < 58
      simp [b,gto_overlap (ap hp hq),SS,Fin.prod_univ_three,prod_range_succ,pt]
    --> ⊢ ∀ j < n, ∀ i ≤ j, WW g s i j = ∑ p ∈ range 58, CC g s j p * ∑ q ∈ range 58, SS g p q * CC g s i q - ∑ k ∈ range i, WW g s k j * WW g s k i / WW g s k k
    · intro j _ i _; rw [WW]; try simp only [← Finset.sum_attach (range i) (fun k => WW g s k j*WW g s k i/WW g s k k)]
    --> ⊢ ∀ (i p : ℕ), UU g s i p = (CC g s i p - ∑ k ∈ range i, WW g s k i / √(WW g s k k) * UU g s k p) / √(WW g s i i)
    · intro i p; /-> i p : ℕ -/ rw [UU]
  have α := o 0 8 (by omega) le_rfl
  --> α : Orbitals 8 (combine 58 b (UU g 0))
  have β := o 1 7 (by omega) (by omega)
  --> β : Orbitals 7 (combine 58 b (UU g 1))
  obtain ⟨t,p,n⟩ := occupy_spec (N:=15) α β rfl
  --> t : Trial (occupy 15 8 (combine 58 b (UU g 0)) (combine 58 b (UU g 1)))
  --> p : Pauli 8 (occupy 15 8 (combine 58 b (UU g 0)) (combine 58 b (UU g 1)))
  --> n : ∫ (x : Config 15), occupy 15 8 (combine 58 b (UU g 0)) (combine 58 b (UU g 1)) x ^ 2 = 1
  refine (regular_molecule _ _ _).groundEnergy_le ((smoothable_pauli 8).admits t p) (by rw [n]; norm_num) (le_of_eq ?_)
  --> ⊢ (molecule 15 8 (nuc g)).energy (occupy 15 8 (combine 58 b (UU g 0)) (combine 58 b (UU g 1))) = upper g * ∫ (x : Config 15), occupy 15 8 (combine 58 b (UU g 0)) (combine 58 b (UU g 1)) x ^ 2
  rw [n,mul_one,←form_self,(elements_molecule 15 8 (nuc g)).density hb (P:=D0 g) (Q:=D1 g) α β rfl (fun _ _=>rfl) (fun _ _=>rfl),nrE,upper]
  refine congrArg₂ _ (congrArg _ ?_) (congrArg (·/(2:ℝ)) ?_)
  --> ⊢ ∑ p ∈ range 58, ∑ q ∈ range 58, (D0 g p q + D1 g p q) * form₁ (fun y => -(List.map (fun n => n.1 / ‖y - n.2‖) (nuc g)).sum) (b p) (b q) = ∑ p ∈ range 58, ∑ q ∈ range 58, (D0 g p q + D1 g p q) * (TT g p q / 2 - ∑ i ∈ range 4, ZZ i * VV g p q i)
  all_goals refine sum_congr rfl fun p hp => sum_congr rfl fun q hq => ?_
  --> p : ℕ;  hp : p ∈ range 58;  q : ℕ;  hq : q ∈ range 58
  --> ⊢ (D0 g p q + D1 g p q) * form₁ (fun y => -(List.map (fun n => n.1 / ‖y - n.2‖) (nuc g)).sum) (b p) (b q) = (D0 g p q + D1 g p q) * (TT g p q / 2 - ∑ i ∈ range 4, ZZ i * VV g p q i)
  all_goals rw [mem_range] at hp hq
  --> hp : p < 58;  hq : q < 58
  · refine congrArg _ ?_
    --> ⊢ … = TT g p q / 2 - ∑ i ∈ range 4, ZZ i * VV g p q i
    have tp := hb p hp
    --> tp : Trial (b p)
    have tq := hb q hq
    --> tq : Trial (b q)
    have v (i) : VV g p q i = ∫ x, 1/‖x-pt (XX g i)‖*(b p x*b q x) := by
      rw [gto_coulomb (ap hp hq)]
      --> ⊢ VV g p q i = 2 * Real.pi / (al g p + al g q) * hermiteSum (al g p) (pt (BB g p)) 0 (al g q) (pt (BB g q)) 0 fun t => hermiteCoulomb 0 (al g p + al g q) t (productCentre (al g p) (pt (BB g p)) (al g q) (pt (BB g q)) - pt (XX g i))
      simp [VV,hermiteSum,hc0,E3,EE,PC,productCentre,pt,sum_range_succ]
    have e (y : Space) : ((nuc g).map fun n => n.1/‖y-n.2‖).sum=∑ i∈range 4, ZZ i*(1/‖y-pt (XX g i)‖) := by
      simp only [nuc,sum_nucleiOf,mul_one_div,pt]
    simp only [e]
    --> ⊢ form₁ (fun y => -∑ i ∈ range 4, ZZ i * (1 / ‖y - pt (XX g i)‖)) (b p) (b q) = …
    rw [form₁_eq (by fun_prop) tp tq]
    --> ⊢ ∑ k, (∫ (x : Space), pd (unit k) (b p) x * pd (unit k) (b q) x) / 2 + ∫ (x : Space), (-∑ i ∈ range 4, ZZ i * (1 / ‖x - pt (XX g i)‖)) * (b p x * b q x) = …
    simp only [neg_mul,integral_neg,sum_mul,mul_assoc]
    --> ⊢ … + -∫ (a : Space), ∑ x ∈ range 4, ZZ x * (1 / ‖a - pt (XX g x)‖ * (b p a * b q a)) = …
    rw [integral_finsetSum _ (by intros; /-> a✝ : i✝ ∈ range 4  ⊢ Integrable (fun a => ZZ i✝ * (1 / ‖a - pt (XX g i✝)‖ * (b p a * b q a))) volume -/ fun_prop)]
    --> ⊢ … + -∑ i ∈ range 4, ∫ (a : Space), ZZ i * (1 / ‖a - pt (XX g i)‖ * (b p a * b q a)) = …
    simp only [integral_const_mul,←v]
    --> ⊢ … + -∑ x ∈ range 4, ZZ x * VV g p q x = …
    simp only [b,gto_slopes (ap hp hq),TT,Fin.sum_univ_three,Fin.prod_univ_three,sum_range_succ,prod_range_succ]
    simp [pt]; ring
  --> hp : p < 58;  hq : q < 58
  --> ⊢ ∑ r ∈ range 58, ∑ s ∈ range 58, ((D0 g p q + D1 g p q) * (D0 g r s + D1 g r s) - D0 g p s * D0 g q r - D1 g p s * D1 g q r) * ∫ (y : Space) (z : Space), (b p * b q) y * (b r * b s) z / ‖y - z‖ = ∑ r ∈ range 58, ∑ s ∈ range 58, ((D0 g p q + D1 g p q) * (D0 g r s + D1 g r s) - D0 g p s * D0 g q r - D1 g p s * D1 g q r) * GG g p q r s
  · refine sum_congr rfl fun r hr => sum_congr rfl fun s hs => congrArg _ ?_
    --> r : ℕ;  hr : r ∈ range 58;  s : ℕ;  hs : s ∈ range 58
    --> ⊢ ∫ (y : Space) (z : Space), (b p * b q) y * (b r * b s) z / ‖y - z‖ = GG g p q r s
    rw [mem_range] at hr hs
    --> hr : r < 58;  hs : s < 58
    refine (gto_repulsion (ap hp hq) (ap hr hs)).trans ?_
    simp [GG,hermiteSum,hc0,E3,EE,PC,productCentre,pt,sum_range_succ]
end

-- Module Main
def Main.Facts : Prop :=
  ((-(113.245 : ℝ)) ≤ (Numerics.«lower» (0 : ℕ))) ∧
  ((Numerics.«upper» (0 : ℕ)) ≤ (-(77.038 : ℝ))) ∧
  ((-(114.908 : ℝ)) ≤ (Numerics.«lower» (1 : ℕ))) ∧
  ((Numerics.«upper» (1 : ℕ)) ≤ (-(77.036 : ℝ))) ∧
  True
theorem Facts.N (h : _root_.Facts) : N.Facts :=
  ⟨h.1, h.2.1, h.2.2.1, h.2.2.2.1, h.2.2.2.2.1, h.2.2.2.2.2.1, trivial⟩
theorem Facts.Main (h : _root_.Facts) : Main.Facts :=
  ⟨h.2.2.2.2.2.2.1, h.2.2.2.2.2.2.2.1, h.2.2.2.2.2.2.2.2.1, h.2.2.2.2.2.2.2.2.2.1, trivial⟩
section
theorem main : Facts → Claim (-36.209) ∧ ¬Claim (37.871) := by
  intro h
  --> h : Facts
  obtain ⟨a,b,c,d⟩ := h.Main
  --> a : -113.245 ≤ Numerics.lower 0;  b : Numerics.upper 0 ≤ -77.038;  c : -114.908 ≤ Numerics.lower 1
  --> d : Numerics.upper 1 ≤ -77.036 ∧ True
  have A : nuc 0 = geometryA := rfl
  have B : nuc 1 = geometryB := rfl
  have l0 := lowOK h.N 0 (by norm_num)
  --> l0 : Numerics.lower 0 ≤ (molecule 15 8 (nuc 0)).groundEnergy
  have l1 := lowOK h.N 1 (by norm_num)
  --> l1 : Numerics.lower 1 ≤ (molecule 15 8 (nuc 1)).groundEnergy
  have u0 := upOK h.N 0 (by norm_num)
  --> u0 : (molecule 15 8 (nuc 0)).groundEnergy ≤ Numerics.upper 0
  have u1 := upOK h.N 1 (by norm_num)
  --> u1 : (molecule 15 8 (nuc 1)).groundEnergy ≤ Numerics.upper 1
  rw [A] at l0 u0
  --> l0 : Numerics.lower 0 ≤ (molecule 15 8 geometryA).groundEnergy
  --> u0 : (molecule 15 8 geometryA).groundEnergy ≤ Numerics.upper 0
  rw [B] at l1 u1
  --> l1 : Numerics.lower 1 ≤ (molecule 15 8 geometryB).groundEnergy
  --> u1 : (molecule 15 8 geometryB).groundEnergy ≤ Numerics.upper 1
  unfold Claim quantity
  --> ⊢ -36.209 ≤ (molecule 15 8 geometryA).groundEnergy - (molecule 15 8 geometryB).groundEnergy ∧ ¬37.871 ≤ (molecule 15 8 geometryA).groundEnergy - (molecule 15 8 geometryB).groundEnergy
  constructor
  --> ⊢ -36.209 ≤ (molecule 15 8 geometryA).groundEnergy - (molecule 15 8 geometryB).groundEnergy
  · linarith
  --> ⊢ ¬37.871 ≤ (molecule 15 8 geometryA).groundEnergy - (molecule 15 8 geometryB).groundEnergy
  · intro k; /-> k : 37.871 ≤ (molecule 15 8 geometryA).groundEnergy - (molecule 15 8 geometryB).groundEnergy  ⊢ False -/ linarith
end
```
